# MgSiNH₅: total scattering: bounds proved in Lean

## Problem

I want rigorous lower and upper bounds on the total X-ray scattering intensity, averaged over orientations, in the ground state of the molecule MgSiNH₅ (SMILES N[SiH2][MgH]). That is the mean of Σ sin(q rᵢⱼ)/(q rᵢⱼ) over all i and j, where each term with i = j counts as 1 and q = 0.74 bohr⁻¹. The Hamiltonian is the nonrelativistic Coulomb one, with fixed point nuclei, whose positions the Lean file below gives in bohr. If the lowest level is degenerate, I want the least value over its real wave functions.

## Result

The exact value is between 0 and 1444.000000000001.

## The claim in Lean 4

```lean
import Mathlib

open MeasureTheory

abbrev Space := EuclideanSpace ℝ (Fin 3)

/-- `N` quantum particles: their masses, their potential energy, and a condition on their wave function. -/
structure Particles (N : ℕ) where
  mass : Fin N → ℝ
  potential : (Fin N → Space) → ℝ
  Allowed : ((Fin N → Space) → ℝ) → Prop

def Particles.IsState {N : ℕ} (S : Particles N) (ψ : (Fin N → Space) → ℝ) : Prop :=
  ContDiff ℝ (⊤ : ℕ∞) ψ ∧ HasCompactSupport ψ ∧ S.Allowed ψ ∧ ∫ x, ψ x ^ 2 = 1

noncomputable def kinetic {N : ℕ} (mass : Fin N → ℝ) (ψ : (Fin N → Space) → ℝ)
    (x : Fin N → Space) : ℝ :=
  ∑ i, ∑ k, fderiv ℝ ψ x (Pi.single i (EuclideanSpace.single k 1)) ^ 2 / (2 * mass i)

noncomputable def Particles.energy {N : ℕ} (S : Particles N) (ψ : (Fin N → Space) → ℝ) : ℝ :=
  ∫ x, (kinetic S.mass ψ x + S.potential x * ψ x ^ 2)

noncomputable def Particles.groundEnergy {N : ℕ} (S : Particles N) : ℝ :=
  sInf (S.energy '' {ψ | S.IsState ψ})

/-- The Pauli principle for electrons, of which the first `up` have spin up and the rest spin down. -/
def Pauli {N : ℕ} (up : ℕ) (ψ : (Fin N → Space) → ℝ) : Prop :=
  ∀ i j : Fin N, i ≠ j → (i.val < up ↔ j.val < up) → ∀ x, ψ (x ∘ Equiv.swap i j) = -ψ x

/-- The Coulomb energy of electrons at `x`, among nuclei given as (charge, position). -/
noncomputable def coulomb {N : ℕ} (nuclei : List (ℝ × Space)) (x : Fin N → Space) : ℝ :=
  ∑ i, ((∑ j ∈ Finset.Iio i, 1 / ‖x i - x j‖) - (nuclei.map fun n => n.1 / ‖x i - n.2‖).sum)

/-- The Coulomb repulsion of the nuclei, with each pair counted once. -/
noncomputable def nuclearRepulsion : List (ℝ × Space) → ℝ
  | [] => 0
  | n :: rest => (rest.map fun m => n.1 * m.1 / ‖n.2 - m.2‖).sum + nuclearRepulsion rest

/-- `N` electrons, `up` of them with spin up, among fixed nuclei. -/
noncomputable def molecule (N up : ℕ) (nuclei : List (ℝ × Space)) : Particles N where
  mass _ := 1
  potential x := coulomb nuclei x + nuclearRepulsion nuclei
  Allowed := Pauli up

/-- The same particles, with a further condition on their wave function. -/
def Particles.restrict {N : ℕ} (S : Particles N) (P : ((Fin N → Space) → ℝ) → Prop) : Particles N :=
  { S with Allowed := fun ψ => S.Allowed ψ ∧ P ψ }

/-- The same particles, with `V` added to their potential energy. -/
def Particles.perturb {N : ℕ} (S : Particles N) (V : (Fin N → Space) → ℝ) : Particles N :=
  { S with potential := fun x => S.potential x + V x }

/-- The energy levels, by the min-max principle. They are counted from 0, with multiplicity. -/
noncomputable def Particles.level {N : ℕ} (S : Particles N) (k : ℕ) : ℝ :=
  sInf {E | ∃ ψ : Fin (k + 1) → (Fin N → Space) → ℝ, ∀ c : Fin (k + 1) → ℝ, ∑ a, c a ^ 2 = 1 →
    S.IsState (∑ a, c a • ψ a) ∧ S.energy (∑ a, c a • ψ a) ≤ E}

noncomputable def mean {N : ℕ} (f ψ : (Fin N → Space) → ℝ) : ℝ :=
  ∫ x, f x * ψ x ^ 2

/-- The value of `A` in the ground state, or its least value if there are several: the lower limit of
`A ψ` as the energy of `ψ` tends to the lowest. -/
noncomputable def Particles.groundValue {N : ℕ} (S : Particles N) (A : ((Fin N → Space) → ℝ) → ℝ) : ℝ :=
  sSup {a | ∃ ε > 0, ∀ ψ, S.IsState ψ → S.energy ψ ≤ S.groundEnergy + ε → a ≤ A ψ}

noncomputable def nuclei : List (ℝ × Space) :=
  [(7, !₂[-0.141, -2.153, 1.689]), (14, !₂[0.04, 1.169, 1.455]), (12, !₂[-0.065, 0.209, -3.09]),
   (1, !₂[1.367, -3.096, 0.976]), (1, !₂[-0.498, -2.879, 3.422]), (1, !₂[-2.129, 1.896, 3.087]),
   (1, !₂[2.236, 2.086, 3.004]), (1, !₂[0.24, -1.811, -5.604])]

noncomputable def quantity : ℝ :=
  (molecule 38 19 nuclei).groundValue (mean fun x => ∑ i, ∑ j, Real.sinc (0.74 * ‖x i - x j‖))

def Claim (bound : ℝ) : Prop :=
  bound ≤ quantity
```

No numerical facts are assumed, so `Facts` below is just `True`.

## Proof

Comments that start with `-->` or `/->` are Lean's own output: what is new in the first goal and its hypotheses before the next tactic, apart from very long entries. In them, … is a subterm that hasn't changed since that goal or hypothesis was last shown.

```lean
noncomputable def G (R:ℝ) (v:Space) := ∫ k in Metric.closedBall (0:Space) R, Real.cos (inner ℝ k v)
lemma rot (R:ℝ) (v w:Space) (h:‖v‖=‖w‖) : G R v = G R w := by
  obtain ⟨e,rfl⟩ : ∃ e:Space ≃ₗᵢ[ℝ] Space, e v=w := ⟨_,Submodule.reflection_sub h⟩
  --> ⊢ G R v = G R (e v)
  have := e.measurePreserving.setIntegral_preimage_emb e.toHomeomorph.measurableEmbedding
    (fun k => Real.cos (inner ℝ k (e v))) (Metric.closedBall 0 R)
  --> this : ∫ (x : Space) in ⇑e ⁻¹' Metric.closedBall 0 R, Real.cos (inner ℝ (e x) (e v)) ∂volume = ∫ (y : Space) in Metric.closedBall 0 R, Real.cos (inner ℝ y (e v)) ∂volume
  simpa [G] using this
lemma disk (a:ℝ) : volume.real {y:Fin 2→ℝ | y 0^2+y 1^2≤a} = Real.pi*max a 0 := by
  rcases lt_or_ge a 0 with h|h
  --> h : a < 0
  · have : ∀ y:Fin 2→ℝ, ¬ y 0^2+y 1^2≤a := fun y => not_le.2 (h.trans_le (by positivity))
    simp [this,h.le]
  --> h : 0 ≤ a
  have : {y:Fin 2→ℝ | y 0^2+y 1^2≤a} = WithLp.toLp 2 ⁻¹' Metric.closedBall (0:EuclideanSpace ℝ (Fin 2)) √a := by
    ext y; /-> y : Fin 2 → ℝ  ⊢ y ∈ {y | y 0 ^ 2 + y 1 ^ 2 ≤ a} ↔ y ∈ WithLp.toLp 2 ⁻¹' Metric.closedBall 0 √a -/ simp [EuclideanSpace.norm_eq,Real.sqrt_le_sqrt_iff h]
  rw [this,Measure.real,(PiLp.volume_preserving_toLp _).measure_preimage measurableSet_closedBall.nullMeasurableSet,EuclideanSpace.volume_closedBall_fin_two]
  --> ⊢ (ENNReal.ofReal √a ^ 2 * ENNReal.ofReal Real.pi).toReal = Real.pi * max a 0
  simp [h,Real.pi_pos.le,mul_comm]
lemma sliceG (R:ℝ) (h:0<R) (v:Space) : G R v = Real.pi*∫ t in -R..R, (R^2-t^2)*Real.cos (‖v‖*t) := by
  rw [rot R v (EuclideanSpace.single 0 ‖v‖) (by simp)]
  --> ⊢ G R (EuclideanSpace.single 0 ‖v‖) = Real.pi * ∫ (t : ℝ) in -R..R, (R ^ 2 - t ^ 2) * Real.cos (‖v‖ * t)
  generalize ‖v‖=r
  --> r : ℝ
  --> ⊢ G R (EuclideanSpace.single 0 r) = Real.pi * ∫ (t : ℝ) in -R..R, (R ^ 2 - t ^ 2) * Real.cos (r * t)
  let e := (MeasurableEquiv.piFinSuccAbove (fun _:Fin 3=>ℝ) 0).symm.trans (MeasurableEquiv.toLp 2 _)
  have m : MeasurePreserving e (volume.prod volume) volume :=
    (PiLp.volume_preserving_toLp _).comp (volume_preserving_piFinSuccAbove (fun _:Fin 3=>ℝ) 0).symm
  let f := (Metric.closedBall (0:Space) R).indicator fun k => Real.cos (inner ℝ k (EuclideanSpace.single 0 r))
  have i : Integrable f := (integrable_indicator_iff measurableSet_closedBall).2
    (ContinuousOn.integrableOn_compact (isCompact_closedBall _ _) (by fun_prop))
  have p (t y) : f (e (t,y)) = {y:Fin 2→ℝ | y 0^2+y 1^2≤R^2-t^2}.indicator (fun _=>Real.cos (r*t)) y := by
    have : e (t,y) = !₂[t,y 0,y 1] := by ext j; /-> j : Fin (2 + 1)  ⊢ (e (t, y)).ofLp j = !₂[t, y 0, y 1].ofLp j -/ fin_cases j <;> rfl
    simp [this,f,Set.indicator,EuclideanSpace.norm_eq,Fin.sum_univ_three,Real.sqrt_le_left h.le,EuclideanSpace.inner_single_right,le_sub_iff_add_le',add_assoc]
  --> p : ∀ (t : ℝ) (y : Fin 2 → ℝ), f (e (t, y)) = {y | y 0 ^ 2 + y 1 ^ 2 ≤ R ^ 2 - t ^ 2}.indicator (fun x => Real.cos (r * t)) y
  rw [G,←integral_indicator measurableSet_closedBall,←m.integral_comp']
  --> ⊢ ∫ (x : ℝ × (Fin 2 → ℝ)), (Metric.closedBall 0 R).indicator (fun k => Real.cos (inner ℝ k (EuclideanSpace.single 0 r))) (e x) ∂volume.prod volume = …
  refine (integral_prod (fun x=>f (e x)) (m.integrable_comp_of_integrable i)).trans ?_
  --> ⊢ ∫ (x : ℝ) (y : Fin 2 → ℝ), f (e (x, y)) = Real.pi * ∫ (t : ℝ) in -R..R, (R ^ 2 - t ^ 2) * Real.cos (r * t)
  rw [←intervalIntegral.integral_const_mul,intervalIntegral.integral_of_le (by linarith),←integral_indicator measurableSet_Ioc]
  --> ⊢ … = ∫ (x : ℝ), (Set.Ioc (-R) R).indicator (fun x => Real.pi * ((R ^ 2 - x ^ 2) * Real.cos (r * x))) x ∂volume
  congr 1; ext t
  --> t : ℝ  ⊢ ∫ (y : Fin 2 → ℝ), f (e (t, y)) = (Set.Ioc (-R) R).indicator … t
  simp only [p]
  --> ⊢ ∫ (y : Fin 2 → ℝ), {y | y 0 ^ 2 + y 1 ^ 2 ≤ R ^ 2 - t ^ 2}.indicator (fun x => Real.cos (r * t)) y = …
  rw [integral_indicator_const _ (measurableSet_le (by fun_prop) (by fun_prop)),disk]
  --> ⊢ (Real.pi * max (R ^ 2 - t ^ 2) 0) • Real.cos (r * t) = …
  by_cases k:t∈Set.Ioc (-R) R
  --> k : t ∈ Set.Ioc (-R) R
  · rw [Set.indicator_of_mem k,max_eq_left (by nlinarith [k.1,k.2])]; /-> ⊢ (Real.pi * (R ^ 2 - t ^ 2)) • Real.cos (r * t) = Real.pi * ((R ^ 2 - t ^ 2) * Real.cos (r * t)) -/ simp [mul_assoc]
  --> k : t ∉ Set.Ioc (-R) R
  · rw [Set.indicator_of_notMem k,max_eq_right]
    --> ⊢ (Real.pi * 0) • Real.cos (r * t) = 0
    · simp
    --> ⊢ R ^ 2 - t ^ 2 ≤ 0
    by_contra c
    --> c : ¬R ^ 2 - t ^ 2 ≤ 0  ⊢ False
    exact k ⟨by nlinarith,by nlinarith⟩
lemma ftc (f:ℝ→ℝ) (c:Continuous f) (q:ℝ) : HasDerivAt (fun R=>∫ t in -R..R,f t) (f q+f (-q)) q := by
  have a (x) := (c.integral_hasStrictDerivAt 0 x).hasDerivAt
  have := (a q).fun_sub ((a (-q)).comp q (hasDerivAt_neg q))
  simpa [intervalIntegral.integral_interval_sub_left (c.intervalIntegrable _ _) (c.intervalIntegrable _ _)] using this
lemma der (v:Space) : HasDerivAt (fun R=>G R v) (4*Real.pi*Real.sinc ‖v‖) 1 := by
  have a := (((hasDerivAt_pow 2 (1:ℝ)).fun_mul (ftc (fun t=>Real.cos (‖v‖*t)) (by fun_prop) 1)).fun_sub
    (ftc (fun t=>t^2*Real.cos (‖v‖*t)) (by fun_prop) 1)).const_mul Real.pi
  --> a : HasDerivAt (fun y => Real.pi * ((y ^ 2 * ∫ (t : ℝ) in -y..y, Real.cos (‖v‖ * t)) - ∫ (t : ℝ) in -y..y, t ^ 2 * Real.cos (‖v‖ * t))) (Real.pi * ((↑2 * 1 ^ (2 - 1) * ∫ (t : ℝ) in -1..1, Real.cos (‖v‖ * t)) + 1 ^ 2 * (Real.cos (‖v‖ * 1) + Real.cos (‖v‖ * -1)) - (1 ^ 2 * Real.cos (‖v‖ * 1) + (-1) ^ 2 * Real.cos (‖v‖ * -1)))) 1
  refine (a.congr_deriv ?_).congr_of_eventuallyEq ?_
  --> ⊢ Real.pi * ((↑2 * 1 ^ (2 - 1) * ∫ (t : ℝ) in -1..1, Real.cos (‖v‖ * t)) + 1 ^ 2 * (Real.cos (‖v‖ * 1) + Real.cos (‖v‖ * -1)) - (1 ^ 2 * Real.cos (‖v‖ * 1) + (-1) ^ 2 * Real.cos (‖v‖ * -1))) = 4 * Real.pi * Real.sinc ‖v‖
  · generalize ‖v‖=r
    --> r : ℝ
    --> ⊢ Real.pi * ((↑2 * 1 ^ (2 - 1) * ∫ (t : ℝ) in -1..1, Real.cos (r * t)) + 1 ^ 2 * (Real.cos (r * 1) + Real.cos (r * -1)) - (1 ^ 2 * Real.cos (r * 1) + (-1) ^ 2 * Real.cos (r * -1))) = 4 * Real.pi * Real.sinc r
    by_cases h:r=0
    --> h : r = 0
    · simp [h]; /-> ⊢ Real.pi * (2 * (1 + 1)) = 4 * Real.pi -/ ring
    --> h : ¬r = 0
    · rw [intervalIntegral.integral_comp_mul_left Real.cos h]; simp [Real.sinc,h]; /-> ⊢ Real.pi * (2 * (r⁻¹ * (Real.sin r + Real.sin r))) = 4 * Real.pi * (Real.sin r / r) -/ ring
  --> ⊢ (fun R => G R v) =ᶠ[nhds 1] fun y => Real.pi * ((y ^ 2 * ∫ (t : ℝ) in -y..y, Real.cos (‖v‖ * t)) - ∫ (t : ℝ) in -y..y, t ^ 2 * Real.cos (‖v‖ * t))
  filter_upwards [lt_mem_nhds (zero_lt_one' ℝ)] with R h
  --> R : ℝ;  h : 0 < R
  --> ⊢ G R v = Real.pi * ((R ^ 2 * ∫ (t : ℝ) in -R..R, Real.cos (‖v‖ * t)) - ∫ (t : ℝ) in -R..R, t ^ 2 * Real.cos (‖v‖ * t))
  simp only [sliceG R h,sub_mul]
  --> ⊢ Real.pi * ∫ (t : ℝ) in -R..R, R ^ 2 * Real.cos (‖v‖ * t) - t ^ 2 * Real.cos (‖v‖ * t) = …
  rw [intervalIntegral.integral_sub,intervalIntegral.integral_const_mul] <;>
    exact Continuous.intervalIntegrable (by fun_prop) _ _
lemma psd (x:Fin 38→Space) : 0≤∑ i,∑ j,Real.sinc ‖x i-x j‖ := …  -- left out, as it's proved elsewhere
lemma bds (S:Particles 38) (f) (l:∀ x,0≤f x) (u:∀ x,f x≤(1444:ℝ)) :
    0≤S.groundValue (mean f) ∧ S.groundValue (mean f)≤1444 := …  -- left out, as it's proved elsewhere
theorem main : Facts → Claim (0) ∧ ¬Claim (1444.000000000001) := by
  intro _
  --> a✝ : Facts
  have h : 0≤quantity ∧ quantity≤1444 := by
    apply bds <;> intro x
    --> x : Fin 38 → Space  ⊢ 0 ≤ ∑ i, ∑ j, Real.sinc (0.74 * ‖x i - x j‖)
    · have := psd fun i=>(0.74:ℝ) • x i
      --> this : 0 ≤ ∑ i, ∑ j, Real.sinc ‖0.74 • x i - 0.74 • x j‖
      simpa only [←smul_sub,norm_smul,Real.norm_of_nonneg (show (0:ℝ)≤0.74 by norm_num)] using this
    --> x : Fin 38 → Space  ⊢ ∑ i, ∑ j, Real.sinc (0.74 * ‖x i - x j‖) ≤ 1444
    · exact (Finset.sum_le_sum fun i _=>Finset.sum_le_sum fun j _=>Real.sinc_le_one _).trans (by norm_num)
  exact ⟨h.1,not_le.2 (h.2.trans_lt (by norm_num))⟩
```
